# LiBSi near the united atom: bounds proved in Lean

## Problem

I want rigorous lower and upper bounds on the amount by which the electrons' ground-state energy in LiBSi exceeds that in its united atom, Ti, in hartree. The nuclei are caught in a close collision, and span only about 0.034 bohr. In the united atom they are merged into one of charge 22. Both systems have 22 electrons. The Hamiltonian is the nonrelativistic Coulomb one, with fixed point nuclei, and their repulsion is left out. The Lean file below gives their positions in bohr. Each energy is the infimum over states of every spin.

## Result

The exact value is between 0 and 109.5931.

## The claim in Lean 4

```lean
import Mathlib

open MeasureTheory

abbrev Space := EuclideanSpace ℝ (Fin 3)

/-- `N` quantum particles: their masses, their potential energy, and a condition on their wave function. -/
structure Particles (N : ℕ) where
  mass : Fin N → ℝ
  potential : (Fin N → Space) → ℝ
  Allowed : ((Fin N → Space) → ℝ) → Prop

def Particles.IsState {N : ℕ} (S : Particles N) (ψ : (Fin N → Space) → ℝ) : Prop :=
  ContDiff ℝ (⊤ : ℕ∞) ψ ∧ HasCompactSupport ψ ∧ S.Allowed ψ ∧ ∫ x, ψ x ^ 2 = 1

noncomputable def kinetic {N : ℕ} (mass : Fin N → ℝ) (ψ : (Fin N → Space) → ℝ)
    (x : Fin N → Space) : ℝ :=
  ∑ i, ∑ k, fderiv ℝ ψ x (Pi.single i (EuclideanSpace.single k 1)) ^ 2 / (2 * mass i)

noncomputable def Particles.energy {N : ℕ} (S : Particles N) (ψ : (Fin N → Space) → ℝ) : ℝ :=
  ∫ x, (kinetic S.mass ψ x + S.potential x * ψ x ^ 2)

noncomputable def Particles.groundEnergy {N : ℕ} (S : Particles N) : ℝ :=
  sInf (S.energy '' {ψ | S.IsState ψ})

/-- The Pauli principle for electrons, of which the first `up` have spin up and the rest spin down. -/
def Pauli {N : ℕ} (up : ℕ) (ψ : (Fin N → Space) → ℝ) : Prop :=
  ∀ i j : Fin N, i ≠ j → (i.val < up ↔ j.val < up) → ∀ x, ψ (x ∘ Equiv.swap i j) = -ψ x

/-- The Coulomb energy of electrons at `x`, among nuclei given as (charge, position). -/
noncomputable def coulomb {N : ℕ} (nuclei : List (ℝ × Space)) (x : Fin N → Space) : ℝ :=
  ∑ i, ((∑ j ∈ Finset.Iio i, 1 / ‖x i - x j‖) - (nuclei.map fun n => n.1 / ‖x i - n.2‖).sum)

/-- The Coulomb repulsion of the nuclei, with each pair counted once. -/
noncomputable def nuclearRepulsion : List (ℝ × Space) → ℝ
  | [] => 0
  | n :: rest => (rest.map fun m => n.1 * m.1 / ‖n.2 - m.2‖).sum + nuclearRepulsion rest

/-- `N` electrons, `up` of them with spin up, among fixed nuclei. -/
noncomputable def molecule (N up : ℕ) (nuclei : List (ℝ × Space)) : Particles N where
  mass _ := 1
  potential x := coulomb nuclei x + nuclearRepulsion nuclei
  Allowed := Pauli up

/-- The same particles, with a further condition on their wave function. -/
def Particles.restrict {N : ℕ} (S : Particles N) (P : ((Fin N → Space) → ℝ) → Prop) : Particles N :=
  { S with Allowed := fun ψ => S.Allowed ψ ∧ P ψ }

/-- The same particles, with `V` added to their potential energy. -/
def Particles.perturb {N : ℕ} (S : Particles N) (V : (Fin N → Space) → ℝ) : Particles N :=
  { S with potential := fun x => S.potential x + V x }

/-- The energy levels, by the min-max principle. They are counted from 0, with multiplicity. -/
noncomputable def Particles.level {N : ℕ} (S : Particles N) (k : ℕ) : ℝ :=
  sInf {E | ∃ ψ : Fin (k + 1) → (Fin N → Space) → ℝ, ∀ c : Fin (k + 1) → ℝ, ∑ a, c a ^ 2 = 1 →
    S.IsState (∑ a, c a • ψ a) ∧ S.energy (∑ a, c a • ψ a) ≤ E}

noncomputable def mean {N : ℕ} (f ψ : (Fin N → Space) → ℝ) : ℝ :=
  ∫ x, f x * ψ x ^ 2

/-- The value of `A` in the ground state, or its least value if there are several: the lower limit of
`A ψ` as the energy of `ψ` tends to the lowest. -/
noncomputable def Particles.groundValue {N : ℕ} (S : Particles N) (A : ((Fin N → Space) → ℝ) → ℝ) : ℝ :=
  sSup {a | ∃ ε > 0, ∀ ψ, S.IsState ψ → S.energy ψ ≤ S.groundEnergy + ε → a ≤ A ψ}

noncomputable def nuclei : List (ℝ × Space) :=
  [(3, !₂[0, 0, 0.02]), (14, !₂[0, 0, 0.0008]), (5, !₂[0, 0, -0.0142])]

noncomputable def united : List (ℝ × Space) :=
  [(22, !₂[0, 0, 0])]

noncomputable def quantity : ℝ :=
  (molecule 22 11 nuclei).groundEnergy - nuclearRepulsion nuclei
    - (molecule 22 11 united).groundEnergy

def Claim (bound : ℝ) : Prop :=
  bound ≤ quantity
```

No numerical facts are assumed, so `Facts` below is just `True`.

## Proof

Comments that start with `-->` or `/->` are Lean's own output: what is new in the first goal and its hypotheses before the next tactic, apart from very long entries. In them, … is a subterm that hasn't changed since that goal or hypothesis was last shown.

```lean
-- Left out here: 1196 repetitive declarations (Config, unit, unitOf, …, newton_shells).
section
open QM Set
noncomputable section
lemma wb {f g : Space → ℝ} (h : Weight f) (m : Measurable g) (C : ℝ) (b : ∀ x, |g x| ≤ C) : Weight fun x => g x*f x := by
  obtain ⟨n,h⟩ := h
  --> n : ℕ;  h : Integrable (fun x => f x / (1 + ‖x‖) ^ n) volume
  exact ⟨n, by simpa only [mul_div_assoc] using h.bdd_mul m.aestronglyMeasurable (ae_of_all _ b)⟩
def PP (r:ℝ) := 1.55-0.24*r-0.22*r^2-0.09*r^3
def GG (r:ℝ) := PP (min r 1)/max r 1
def HH (r:ℝ) := if r≤1 then -0.24-0.44*r-0.27*r^2 else -(r^2)⁻¹
@[fun_prop] lemma gc : Continuous GG := by
  unfold GG PP; /-> ⊢ Continuous fun r => (1.55 - 0.24 * min r 1 - 0.22 * min r 1 ^ 2 - 9e-2 * min r 1 ^ 3) / max r 1 -/ fun_prop (disch := intros; /-> x✝ : ℝ  ⊢ max x✝ 1 ≠ 0 -/ positivity)
@[fun_prop] lemma hme : Measurable HH := Measurable.ite measurableSet_Iic (by fun_prop) (by fun_prop)
lemma g1 {r:ℝ} (h:r≤1) : GG r=PP r := by simp [GG,h]
lemma g2 {r:ℝ} (h:1<r) : GG r=r⁻¹ := by norm_num [GG,h.le,PP]
lemma gd {r:ℝ} (h:r≠1) : HasDerivAt GG (HH r) r := by
  rcases h.lt_or_gt with h|h
  --> h : r < 1
  · have d : HasDerivAt PP _ r := ((((hasDerivAt_id r).const_mul 0.24).const_sub 1.55).sub ((hasDerivAt_pow 2 r).const_mul 0.22)).sub ((hasDerivAt_pow 3 r).const_mul 0.09)
    --> d : HasDerivAt PP (-(0.24 * 1) - 0.22 * (↑2 * r ^ (2 - 1)) - 9e-2 * (↑3 * r ^ (3 - 1))) r
    exact (d.congr_of_eventuallyEq ((eventually_lt_nhds h).mono fun _ h => g1 h.le)).congr_deriv (by simp [HH,h.le]; /-> ⊢ -0.24 - 0.22 * (2 * r) - 9e-2 * (3 * r ^ 2) = -0.24 - 0.44 * r - 0.27 * r ^ 2 -/ ring)
  --> h : 1 < r
  · rw [HH,if_neg h.not_ge]
    --> ⊢ HasDerivAt GG (-(r ^ 2)⁻¹) r
    exact (hasDerivAt_inv (by positivity)).congr_of_eventuallyEq ((eventually_gt_nhds h).mono fun _ h => g2 h)
lemma gb {r:ℝ} (p:0≤r) : |GG r|≤2 ∧ |HH r|≤2 := by
  unfold HH; split_ifs with h
  --> h : r ≤ 1  ⊢ |GG r| ≤ 2 ∧ |-0.24 - 0.44 * r - 0.27 * r ^ 2| ≤ 2
  · rw [g1 h,PP,abs_le,abs_le]
    --> ⊢ (-2 ≤ 1.55 - 0.24 * r - 0.22 * r ^ 2 - 9e-2 * r ^ 3 ∧ 1.55 - 0.24 * r - 0.22 * r ^ 2 - 9e-2 * r ^ 3 ≤ 2) ∧ -2 ≤ -0.24 - 0.44 * r - 0.27 * r ^ 2 ∧ -0.24 - 0.44 * r - 0.27 * r ^ 2 ≤ 2
    have := pow_le_one₀ p h (n:=3)
    --> this : r ^ 3 ≤ 1
    have := pow_nonneg p 3
    --> this : 0 ≤ r ^ 3
    refine ⟨⟨?_,?_⟩,?_,?_⟩ <;> nlinarith
  --> h : ¬r ≤ 1  ⊢ |GG r| ≤ 2 ∧ |(-(r ^ 2)⁻¹)| ≤ 2
  · have h := not_le.1 h
    --> h : 1 < r
    rw [g2 h,abs_neg,abs_of_nonneg (by positivity),abs_of_nonneg (by positivity)]
    --> ⊢ r⁻¹ ≤ 2 ∧ (r ^ 2)⁻¹ ≤ 2
    constructor <;> exact (inv_le_one_of_one_le₀ (by nlinarith)).trans one_le_two
lemma gi {r:ℝ} (p:0<r) : 3.065*(1/r-1/max r 1) ≤ HH r+2*GG r/r-GG r^2 := by
  unfold HH; split_ifs with h
  --> h : r ≤ 1
  --> ⊢ 3.065 * (1 / r - 1 / max r 1) ≤ -0.24 - 0.44 * r - 0.27 * r ^ 2 + 2 * GG r / r - GG r ^ 2
  · rw [g1 h,max_eq_right h]
    --> ⊢ 3.065 * (1 / r - 1 / 1) ≤ -0.24 - 0.44 * r - 0.27 * r ^ 2 + 2 * PP r / r - PP r ^ 2
    have k : 0≤r*(-0.24-0.44*r-0.27*r^2)+2*PP r-r*PP r^2-3.065*(1-r) := by
      have q := sub_nonneg.2 h
      --> q : 0 ≤ 1 - r
      have a (n:ℕ) : 0≤(r-263/500)^2*r^n*(1-r) := by positivity
      have b (n:ℕ) : 0≤(r-263/500)^2*r^n := by positivity
      unfold PP; norm_num only; /-> ⊢ 0 ≤ r * (-(6 / 25) - 11 / 25 * r - 27 / 100 * r ^ 2) + 2 * (31 / 20 - 6 / 25 * r - 11 / 50 * r ^ 2 - 9 / 100 * r ^ 3) - r * (31 / 20 - 6 / 25 * r - 11 / 50 * r ^ 2 - 9 / 100 * r ^ 3) ^ 2 - 613 / 200 * (1 - r) -/ linarith [a 0,a 1,a 2,a 3,a 4,b 5]
    rw [← sub_nonneg]
    --> ⊢ 0 ≤ -0.24 - 0.44 * r - 0.27 * r ^ 2 + 2 * PP r / r - PP r ^ 2 - 3.065 * (1 / r - 1 / 1)
    refine (div_nonneg k p.le).trans_eq ?_
    --> ⊢ (r * (-0.24 - 0.44 * r - 0.27 * r ^ 2) + 2 * PP r - r * PP r ^ 2 - 3.065 * (1 - r)) / r = …
    field_simp
  --> h : ¬r ≤ 1  ⊢ 3.065 * (1 / r - 1 / max r 1) ≤ -(r ^ 2)⁻¹ + 2 * GG r / r - GG r ^ 2
  · have h := not_le.1 h
    --> h : 1 < r
    rw [g2 h,max_eq_left h.le]; apply le_of_eq; /-> ⊢ 3.065 * (1 / r - 1 / r) = -(r ^ 2)⁻¹ + 2 * r⁻¹ / r - r⁻¹ ^ 2 -/ ring
lemma one_body {D:ℝ} (p:0<D) {u:Space→ℝ} (hu:Test u) :
    ∫ x, (1/‖x‖-1/max ‖x‖ D)*u x^2 ≤ ∫ x, D/3.065*gradSq u x := by
  have w : Weight fun x:Space => 1/‖x‖ := by simpa using (Hardy.weight 0).1
  refine barta_radial (g:=fun r=>GG (r/D)/3.065) (g':=fun r=>HH (r/D)*(1/D)/3.065) hu 0 (countable_singleton D) (by fun_prop) ?_ ?_ ?_ (.const _) (w.sub ?_) ?_
  --> ⊢ ∀ r > 0, r ∉ {D} → HasDerivAt (fun r => GG (r / D) / 3.065) (HH (r / D) * (1 / D) / 3.065) r
  · intro r _ h
    --> r : ℝ;  a✝ : r > 0;  h : r ∉ {D}
    exact ((gd (r:=r/D) (by rwa [Ne,div_eq_one_iff_eq p.ne'])).comp r ((hasDerivAt_id r).div_const D)).div_const _
  --> ⊢ Weight fun x => GG (‖x - 0‖ / D) / 3.065 / ‖x - 0‖
  · convert wb (g:=fun x=>GG (‖x‖/D)) (w.const_mul (1/3.065)) (by fun_prop) 2 (fun x=>(gb (by positivity)).1) using 2
    --> x✝ : Space  ⊢ GG (‖x✝ - 0‖ / D) / 3.065 / ‖x✝ - 0‖ = GG (‖x✝‖ / D) * (1 / 3.065 * (1 / ‖x✝‖))
    rw [sub_zero]; /-> ⊢ GG (‖x✝‖ / D) / 3.065 / ‖x✝‖ = GG (‖x✝‖ / D) * (1 / 3.065 * (1 / ‖x✝‖)) -/ ring
  --> ⊢ Weight fun x => HH (‖x - 0‖ / D) * (1 / D) / 3.065
  · convert wb (g:=fun x=>HH (‖x‖/D)) (.const (1/D/3.065)) (by fun_prop) 2 (fun x=>(gb (by positivity)).2) using 2
    --> x✝ : Space  ⊢ HH (‖x✝ - 0‖ / D) * (1 / D) / 3.065 = HH (‖x✝‖ / D) * (1 / D / 3.065)
    rw [sub_zero]; /-> ⊢ HH (‖x✝‖ / D) * (1 / D) / 3.065 = HH (‖x✝‖ / D) * (1 / D / 3.065) -/ ring
  --> ⊢ Weight fun x => 1 / max ‖x‖ D
  · simpa using wb (g:=fun x=>1/max ‖x‖ D) (.const 1) (by fun_prop) (1/D) (fun x=>by rw [abs_of_pos (by positivity)]; gcongr; /-> x : Space  ⊢ D ≤ max ‖x‖ D -/ simp)
  --> ⊢ ∀ (x : Space), ∀ r > 0, ‖x - 0‖ = r → 0 ≤ D / 3.065 ∧ (D / 3.065 = 0 → GG (r / D) / 3.065 = 0) ∧ 1 / ‖x‖ - 1 / max ‖x‖ D ≤ HH (r / D) * (1 / D) / 3.065 + 2 * (GG (r / D) / 3.065) / r - (GG (r / D) / 3.065) ^ 2 / (D / 3.065)
  · intro x r hr e
    --> x : Space;  r : ℝ;  hr : r > 0;  e : ‖x - 0‖ = r
    rw [sub_zero] at e
    --> e : ‖x‖ = r
    refine ⟨by positivity,fun h=>absurd h (by positivity),?_⟩
    --> ⊢ 1 / ‖x‖ - 1 / max ‖x‖ D ≤ HH (r / D) * (1 / D) / 3.065 + 2 * (GG (r / D) / 3.065) / r - (GG (r / D) / 3.065) ^ 2 / (D / 3.065)
    have k := div_le_div_of_nonneg_right (gi (div_pos hr p)) (show 0≤3.065*D by positivity)
    --> k : 3.065 * (1 / (r / D) - 1 / max (r / D) 1) / (3.065 * D) ≤ (HH (r / D) + 2 * GG (r / D) / (r / D) - GG (r / D) ^ 2) / (3.065 * D)
    rw [show max (r/D) 1=max r D/D by rw [← max_div_div_right p.le,div_self p.ne']] at k
    --> k : 3.065 * (1 / (r / D) - 1 / (max r D / D)) / (3.065 * D) ≤ …
    rw [e]
    --> ⊢ 1 / r - 1 / max r D ≤ …
    refine (le_of_eq ?_).trans (k.trans_eq ?_) <;> field_simp
def U (ψ:Config 22→ℝ) (i:Fin 22) (c:Space) := ∫ x, 1/‖x i-c‖*ψ x^2
lemma many {D:ℝ} (p:0<D) {ψ:Config 22→ℝ} (h:Test ψ) (i) :
    U ψ i 0-D/3.065*(∫ x,gradSqOf i ψ x) ≤ ∫ x,1/max ‖x i‖ D*ψ x^2 := by
  have w : Weight fun x:Space => 1/‖x‖ := by simpa using (Hardy.weight 0).1
  have v : Weight fun x:Space => 1/max ‖x‖ D := by
    simpa using wb (g:=fun x=>1/max ‖x‖ D) (.const 1) (by fun_prop) (1/D) (fun x=>by rw [abs_of_pos (by positivity)]; gcongr; simp)
  have k : ∫ x,(1/‖x i‖-1/max ‖x i‖ D)*ψ x^2 ≤ _ := ((Slice.one i).lifts_mean h.rapid (w.sub v)).le (lifts_gradSq h i (.const (D/3.065))) (by
    --> ⊢ ∀ (x : Config 22), ∫ (y : Space), (1 / ‖y‖ - 1 / max ‖y‖ D) * (fun y => ψ ((Slice.one i).put x y)) y ^ 2 ≤ ∫ (y : Space), D / 3.065 * gradSq (fun y => ψ ((Slice.one i).put x y)) y
    first | exact h | exact fun x=>one_body p ((Slice.one i).test h x))
  --> k : ∫ (x : Config 22), (1 / ‖x i‖ - 1 / max ‖x i‖ D) * ψ x ^ 2 ≤ ∫ (x : Config 22), D / 3.065 * gradSqOf i ψ x
  simp only [sub_mul] at k
  --> k : ∫ (x : Config 22), 1 / ‖x i‖ * ψ x ^ 2 - 1 / max ‖x i‖ D * ψ x ^ 2 ≤ …
  rw [integral_sub (by fun_prop) ((h.pow 2).integrable_mul (by fun_prop (disch := intros; positivity))),integral_const_mul] at k
  --> k : (∫ (a : Config 22), 1 / ‖a i‖ * ψ a ^ 2) - ∫ (a : Config 22), 1 / max ‖a i‖ D * ψ a ^ 2 ≤ D / 3.065 * ∫ (a : Config 22), gradSqOf i ψ a
  simp only [U,sub_zero]; /-> ⊢ (∫ (x : Config 22), 1 / ‖x i‖ * ψ x ^ 2) - … ≤ … -/ linarith
def shellF : ℝ→ℝ := (Icc 0.915088 0.915089).indicator 1
@[fun_prop] lemma shm : Measurable shellF := measurable_const.indicator measurableSet_Icc
lemma shnn (r) : 0 ≤ shellF r := indicator_nonneg (by simp) _
lemma shc (r) : shellF r=0 ∨ shellF r=1 ∧ 0.915088≤r ∧ r≤0.915089 := by
  unfold shellF indicator; split_ifs with h
  --> h : r ∈ Icc 0.915088 0.915089  ⊢ 1 r = 0 ∨ 1 r = 1 ∧ 0.915088 ≤ r ∧ r ≤ 0.915089
  exacts [.inr ⟨rfl,h⟩,.inl rfl]
lemma shr : Rapid fun y:Space=>shellF ‖y‖ := by
  refine ⟨by fun_prop,fun n=>⟨2^n,fun x=>?_⟩⟩
  --> n : ℕ;  x : Space  ⊢ (1 + ‖x‖) ^ n * |shellF ‖x‖| ≤ 2 ^ n
  rcases shc ‖x‖ with h|⟨h,a,b⟩ <;> simp [h]
  --> h : shellF ‖x‖ = 1;  a : 0.915088 ≤ ‖x‖;  b : ‖x‖ ≤ 0.915089  ⊢ (1 + ‖x‖) ^ n ≤ 2 ^ n
  gcongr; /-> ⊢ 1 + ‖x‖ ≤ 2 -/ linarith
def MM := ∫ y:Space,shellF ‖y‖
lemma mp : 0<MM := by
  refine (integral_pos_iff_support_of_nonneg (fun _=>shnn _) shr.integrable).2 ?_
  --> ⊢ 0 < volume (Function.support fun x => shellF ‖x‖)
  obtain ⟨y,h⟩ := exists_norm_eq Space (c:=0.9150885) (by norm_num)
  --> y : Space;  h : ‖y‖ = 0.9150885
  refine (((isOpen_Ioo (a:=(0.915088:ℝ)) (b:=0.915089)).preimage continuous_norm).measure_pos volume ⟨y,by norm_num [h]⟩).trans_le (measure_mono fun x hx=>?_)
  --> x : Space;  hx : x ∈ (fun a => ‖a‖) ⁻¹' Ioo 0.915088 0.915089
  --> ⊢ x ∈ Function.support fun x => shellF ‖x‖
  show shellF ‖x‖≠0
  rw [shellF,indicator_of_mem (Ioo_subset_Icc_self hx)]; /-> ⊢ 1 ((fun a => ‖a‖) x) ≠ 0 -/ simp
lemma newt (x:Space) : MM/max ‖x‖ 0.915089 ≤ (∫ y,shellF ‖y‖/‖y-x‖) ∧ (∫ y,shellF ‖y‖/‖y-x‖) ≤ MM/0.9 := by
  have I : Integrable fun y=>shellF ‖y‖/‖y-x‖ := by
    simpa [div_eq_inv_mul] using ((Hardy.weight x).1.mul_rapid shr).integrable
  have n := newton_shells shm 0 x (by simpa using I)
  --> n : ∫ (y : Space), shellF ‖y - 0‖ / ‖y - x‖ = ∫ (r : ℝ) in Ioi 0, 4 * Real.pi * r ^ 2 * shellF r / max r ‖x - 0‖
  have r := (Transforms.radial 0 (fun r=>shellF r/max r ‖x‖) (by fun_prop)).integral
  --> r : ∫ (x_1 : Space), shellF ‖x_1 - 0‖ / max ‖x_1 - 0‖ ‖x‖ = ∫ (p : ℝ) in Ioi 0, 4 * Real.pi * p ^ 2 * (shellF p / max p ‖x‖)
  simp only [sub_zero,mul_div_assoc] at n r
  --> n : ∫ (y : Space), shellF ‖y‖ / ‖y - x‖ = ∫ (r : ℝ) in Ioi 0, 4 * Real.pi * r ^ 2 * (shellF r / max r ‖x‖)
  --> r : ∫ (x_1 : Space), shellF ‖x_1‖ / max ‖x_1‖ ‖x‖ = …
  rw [n,← r,MM,← integral_div,← integral_div]
  --> ⊢ ∫ (a : Space), shellF ‖a‖ / max ‖x‖ 0.915089 ≤ ∫ (x_1 : Space), shellF ‖x_1‖ / max ‖x_1‖ ‖x‖ ∧ ∫ (x_1 : Space), shellF ‖x_1‖ / max ‖x_1‖ ‖x‖ ≤ ∫ (a : Space), shellF ‖a‖ / 0.9
  have b (y:Space) : shellF ‖y‖/max ‖y‖ ‖x‖ ≤ shellF ‖y‖/0.9 := by
    rcases shc ‖y‖ with h|⟨h,a,b⟩ <;> rw [h]
    --> h : shellF ‖y‖ = 0  ⊢ 0 / max ‖y‖ ‖x‖ ≤ 0 / 0.9
    · simp
    --> h : shellF ‖y‖ = 1;  a : 0.915088 ≤ ‖y‖;  b : ‖y‖ ≤ 0.915089  ⊢ 1 / max ‖y‖ ‖x‖ ≤ 1 / 0.9
    · gcongr; /-> ⊢ 0.9 ≤ max ‖y‖ ‖x‖ -/ exact le_max_of_le_left (by linarith)
  have J : Integrable fun y:Space=>shellF ‖y‖/max ‖y‖ ‖x‖ := (shr.integrable.div_const 0.9).mono' (Measurable.aestronglyMeasurable (by fun_prop)) (ae_of_all _ fun y=>by
    --> y : Space  ⊢ ‖shellF ‖y‖ / max ‖y‖ ‖x‖‖ ≤ shellF ‖y‖ / 0.9
    rw [Real.norm_of_nonneg (div_nonneg (shnn _) (by positivity))]; /-> ⊢ shellF ‖y‖ / max ‖y‖ ‖x‖ ≤ shellF ‖y‖ / 0.9 -/ exact b y)
  refine ⟨integral_mono (shr.integrable.div_const _) J fun y=>?_,integral_mono J (shr.integrable.div_const _) b⟩
  --> y : Space  ⊢ shellF ‖y‖ / max ‖x‖ 0.915089 ≤ shellF ‖y‖ / max ‖y‖ ‖x‖
  rcases shc ‖y‖ with h|⟨h,a,b⟩ <;> simp only [h]
  --> h : shellF ‖y‖ = 0  ⊢ 0 / max ‖x‖ 0.915089 ≤ 0 / max ‖y‖ ‖x‖
  · simp
  --> h : shellF ‖y‖ = 1;  a : 0.915088 ≤ ‖y‖;  b : ‖y‖ ≤ 0.915089
  --> ⊢ 1 / max ‖x‖ 0.915089 ≤ 1 / max ‖y‖ ‖x‖
  · exact one_div_le_one_div_of_le (lt_max_of_lt_left (by linarith)) (by rw [max_comm]; /-> ⊢ max ‖x‖ ‖y‖ ≤ max ‖x‖ 0.915089 -/ gcongr)
lemma avg {ψ:Config 22→ℝ} (h:Test ψ) (R:ℝ) (p:R≠0) (i) :
    Integrable (fun y:Space=>shellF ‖y‖*U ψ i (R•y)) ∧ MM*(U ψ i 0-|R| *0.915089/3.065*∫ x,gradSqOf i ψ x) ≤ ∫ y:Space,shellF ‖y‖*U ψ i (R•y) := by
  let F (x:Config 22) (y:Space) := shellF ‖y‖/‖y-R⁻¹•x i‖*(ψ x^2/|R|)
  have F0 (x y) : 0≤F x y := by have := shnn ‖y‖; /-> this : 0 ≤ shellF ‖y‖ -/ positivity
  have I : Integrable (Function.uncurry F) (volume.prod volume) := by
    have m : AEStronglyMeasurable (Function.uncurry F) (volume.prod volume) := by
      have := h.rapid.measurable
      --> this : Measurable ψ
      apply Measurable.aestronglyMeasurable; unfold Function.uncurry F; /-> ⊢ Measurable fun a => shellF ‖a.2‖ / ‖a.2 - R⁻¹ • a.1 i‖ * (ψ a.1 ^ 2 / |R|) -/ fun_prop
    refine (integrable_prod_iff m).2 ⟨ae_of_all _ fun x=>?_,?_⟩
    --> x : Config 22  ⊢ Integrable (fun y => Function.uncurry F (x, y)) volume
    · apply Integrable.mul_const (f:=fun y=>shellF ‖y‖/‖y-R⁻¹•x i‖) (c:=ψ x^2/|R|)
      --> ⊢ Integrable (fun y => shellF ‖y‖ / ‖y - R⁻¹ • x i‖) volume
      simpa [div_eq_inv_mul] using ((Hardy.weight (R⁻¹•x i)).1.mul_rapid shr).integrable
    --> ⊢ Integrable (fun x => ∫ (y : Space), ‖Function.uncurry F (x, y)‖) volume
    · refine (((h.pow 2).integrable.div_const |R|).const_mul (MM/0.9)).mono' m.norm.integral_prod_right' (ae_of_all _ fun x=>?_)
      --> x : Config 22  ⊢ ‖∫ (y : Space), ‖Function.uncurry F (x, y)‖‖ ≤ MM / 0.9 * (ψ x ^ 2 / |R|)
      simp only [Function.uncurry,Real.norm_of_nonneg (F0 _ _)]
      --> ⊢ ‖∫ (y : Space), F x y‖ ≤ MM / 0.9 * (ψ x ^ 2 / |R|)
      rw [Real.norm_of_nonneg (integral_nonneg (F0 x)),integral_mul_const]
      --> ⊢ (∫ (a : Space), shellF ‖a‖ / ‖a - R⁻¹ • x i‖) * (ψ x ^ 2 / |R|) ≤ MM / 0.9 * (ψ x ^ 2 / |R|)
      exact mul_le_mul_of_nonneg_right (newt _).2 (by positivity)
  have e (y:Space) : shellF ‖y‖*U ψ i (R•y)=∫ x,F x y := by
    rw [U,← integral_const_mul]; congr 1; ext x
    --> x : Config 22  ⊢ shellF ‖y‖ * (1 / ‖x i - R • y‖ * ψ x ^ 2) = F x y
    rw [norm_sub_rev,show R•y-x i=R•(y-R⁻¹•x i) by simp [smul_sub,p],norm_smul,Real.norm_eq_abs]
    --> ⊢ shellF ‖y‖ * (1 / (|R| * ‖y - R⁻¹ • x i‖) * ψ x ^ 2) = F x y
    unfold F; /-> ⊢ shellF ‖y‖ * (1 / (|R| * ‖y - R⁻¹ • x i‖) * ψ x ^ 2) = shellF ‖y‖ / ‖y - R⁻¹ • x i‖ * (ψ x ^ 2 / |R|) -/ ring
  simp only [e]
  --> ⊢ Integrable (fun y => ∫ (x : Config 22), F x y) volume ∧ … ≤ ∫ (y : Space) (x : Config 22), F x y
  refine ⟨I.integral_prod_right,(mul_le_mul_of_nonneg_left (many (by positivity) h i) mp.le).trans ?_⟩
  --> ⊢ MM * ∫ (x : Config 22), 1 / max ‖x i‖ (|R| * 0.915089) * ψ x ^ 2 ≤ ∫ (y : Space) (x : Config 22), F x y
  rw [← integral_integral_swap I,← integral_const_mul]
  --> ⊢ ∫ (a : Config 22), MM * (1 / max ‖a i‖ (|R| * 0.915089) * ψ a ^ 2) ≤ ∫ (x : Config 22) (y : Space), F x y
  refine integral_mono_of_nonneg (ae_of_all _ fun x=>mul_nonneg mp.le (by positivity)) I.integral_prod_left (ae_of_all _ fun x=>?_)
  --> x : Config 22
  --> ⊢ (fun a => MM * (1 / max ‖a i‖ (|R| * 0.915089) * ψ a ^ 2)) x ≤ (fun x => ∫ (y : Space), F x y) x
  simp only [F,integral_mul_const]
  --> ⊢ MM * (1 / max ‖x i‖ (|R| * 0.915089) * ψ x ^ 2) ≤ (∫ (a : Space), shellF ‖a‖ / ‖a - R⁻¹ • x i‖) * (ψ x ^ 2 / |R|)
  refine (le_of_eq ?_).trans (mul_le_mul_of_nonneg_right (newt _).1 (by positivity))
  --> ⊢ MM * (1 / max ‖x i‖ (|R| * 0.915089) * ψ x ^ 2) = MM / max ‖R⁻¹ • x i‖ 0.915089 * (ψ x ^ 2 / |R|)
  rw [show max ‖x i‖ (|R| *0.915089)=|R| *max ‖R⁻¹•x i‖ 0.915089 by rw [mul_max_of_nonneg _ _ (abs_nonneg R)]; /-> ⊢ max ‖x i‖ (|R| * 0.915089) = max (|R| * ‖R⁻¹ • x i‖) (|R| * 0.915089) -/ simp [norm_smul,p]]
  --> ⊢ MM * (1 / (|R| * max ‖R⁻¹ • x i‖ 0.915089) * ψ x ^ 2) = MM / max ‖R⁻¹ • x i‖ 0.915089 * (ψ x ^ 2 / |R|)
  ring
@[simp] lemma zz : (!₂[0,0,0]:Space)=0 := by ext i; fin_cases i <;> rfl
def TT (ψ:Config 22→ℝ) := ∑ i,∫ x,gradSqOf i ψ x
def UU (ψ:Config 22→ℝ) (c:Space) := ∑ i,U ψ i c
def WW (ψ:Config 22→ℝ) := ∫ x,coulomb [] x*ψ x^2
lemma avgs {ψ:Config 22→ℝ} (h:Test ψ) (R:ℝ) (p:R≠0) :
    Integrable (fun y:Space=>shellF ‖y‖*UU ψ (R•y)) ∧ MM*(UU ψ 0-|R| *0.915089/3.065*TT ψ) ≤ ∫ y:Space,shellF ‖y‖*UU ψ (R•y) := by
  simp only [UU,TT,Finset.mul_sum,← Finset.sum_sub_distrib]
  --> ⊢ Integrable (fun y => ∑ i, shellF ‖y‖ * U ψ i (R • y)) volume ∧ ∑ i, MM * (U ψ i 0 - |R| * 0.915089 / 3.065 * ∫ (x : Config 22), gradSqOf i ψ x) ≤ ∫ (y : Space), ∑ i, shellF ‖y‖ * U ψ i (R • y)
  rw [integral_finsetSum _ fun i _=>(avg h R p i).1]
  --> ⊢ … ∧ … ≤ ∑ i, ∫ (a : Space), shellF ‖a‖ * U ψ i (R • a)
  exact ⟨integrable_finsetSum _ fun i _=>(avg h R p i).1,Finset.sum_le_sum fun i _=>(avg h R p i).2⟩
lemma pot {ψ:Config 22→ℝ} (h:Test ψ) (L) : ∫ x,coulomb L x*ψ x^2=WW ψ-(L.map fun n=>n.1*UU ψ n.2).sum := by
  induction L with
  --> ⊢ ∫ (x : Fin 22 → Space), coulomb [] x * ψ x ^ 2 = WW ψ - (List.map (fun n => n.1 * UU ψ n.2) []).sum
  | nil => simp [WW]
  | cons n L ih =>
    --> n : ℝ × Space
    --> ih : ∫ (x : Fin 22 → Space), coulomb L x * ψ x ^ 2 = WW ψ - (List.map (fun n => n.1 * UU ψ n.2) L).sum
    --> ⊢ ∫ (x : Fin 22 → Space), coulomb (n :: L) x * ψ x ^ 2 = WW ψ - (List.map (fun n => n.1 * UU ψ n.2) (n :: L)).sum
    have e (x:Config 22) : coulomb (n::L) x*ψ x^2=coulomb L x*ψ x^2-n.1*∑ i,1/‖x i-n.2‖*ψ x^2 := by
      simp only [coulomb,List.map_cons,List.sum_cons,Finset.sum_sub_distrib,Finset.sum_add_distrib,div_eq_mul_inv,← Finset.sum_mul,← Finset.mul_sum]; /-> ⊢ (1 * ∑ i, ∑ i_1 < i, ‖x i - x i_1‖⁻¹ - (n.1 * ∑ i, ‖x i - n.2‖⁻¹ + ∑ x_1, (List.map (fun n => n.1 * ‖x x_1 - n.2‖⁻¹) L).sum)) * ψ x ^ 2 = (1 * ∑ i, ∑ i_1 < i, ‖x i - x i_1‖⁻¹ - ∑ x_1, (List.map (fun n => n.1 * ‖x x_1 - n.2‖⁻¹) L).sum) * ψ x ^ 2 - n.1 * ((1 * ∑ i, ‖x i - n.2‖⁻¹) * ψ x ^ 2) -/ ring
    simp only [e]
    --> ⊢ ∫ (x : Fin 22 → Space), coulomb L x * ψ x ^ 2 - n.1 * ∑ i, 1 / ‖x i - n.2‖ * ψ x ^ 2 = …
    rw [integral_sub (by fun_prop) (by fun_prop),ih,integral_const_mul,integral_finsetSum _ (by intros; /-> i✝ : Fin 22;  a✝ : i✝ ∈ Finset.univ  ⊢ Integrable (fun a => 1 / ‖a i✝ - n.2‖ * ψ a ^ 2) volume -/ fun_prop)]
    --> ⊢ WW ψ - (List.map (fun n => n.1 * UU ψ n.2) L).sum - n.1 * ∑ i, ∫ (a : Fin 22 → Space), 1 / ‖a i - n.2‖ * ψ a ^ 2 = …
    simp only [List.map_cons,List.sum_cons,UU,U]; /-> ⊢ WW ψ - (List.map (fun n => n.1 * ∑ i, ∫ (x : Config 22), 1 / ‖x i - n.2‖ * ψ x ^ 2) L).sum - … = WW ψ - ((n.1 * ∑ i, ∫ (x : Config 22), 1 / ‖x i - n.2‖ * ψ x ^ 2) + (List.map (fun n => n.1 * ∑ i, ∫ (x : Config 22), 1 / ‖x i - n.2‖ * ψ x ^ 2) L).sum) -/ ring
lemma en {ψ:Config 22→ℝ} (h:Test ψ) (L) : (molecule 22 11 L).energy ψ=TT ψ/2+(∫ x,coulomb L x*ψ x^2)+nuclearRepulsion L*∫ x,ψ x^2 := by
  rw [QM.energy_eq (Weight.molecule _ _) h.trial]
  --> ⊢ ∑ i, (∫ (x : Config 22), gradSqOf i ψ x) / (2 * (molecule 22 11 L).mass i) + ∫ (x : Fin 22 → Space), (molecule 22 11 L).potential x * ψ x ^ 2 = …
  simp only [molecule,add_mul,mul_one]
  --> ⊢ ∑ x, (∫ (x_1 : Config 22), gradSqOf x ψ x_1) / 2 + ∫ (x : Fin 22 → Space), coulomb L x * ψ x ^ 2 + nuclearRepulsion L * ψ x ^ 2 = …
  rw [integral_add (by fun_prop) (by fun_prop),integral_const_mul,TT,Finset.sum_div,add_assoc]
def EE (L) := (molecule 22 11 L).groundEnergy-nuclearRepulsion L
lemma sim {ψ:Config 22→ℝ} (h:Test ψ) (P:Pauli 11 ψ) (n:∫ x,ψ x^2=1) (L) (Q:Space ≃ₗᵢ[ℝ] Space) (a:Space) {t:ℝ} (p:0<t) :
    EE L ≤ t^2*TT ψ/2+t*∫ x,coulomb (L.map fun n=>(n.1,t•Q n.2+a)) x*ψ x^2 := by
  have S := similarity (N:=22) Q a p
  --> S : ∀ (ψ : Config 22 → ℝ), (∫ (x : Config 22), ψ fun i => t • Q (x i) + a) = (∫ (x : Config 22), ψ x) / t ^ (22 * 3) ∧ (Test ψ → Test fun x => ψ fun i => t • Q (x i) + a) ∧ ∀ (j : Fin 22) (x : Config 22), gradSqOf j (fun x => ψ fun i => t • Q (x i) + a) x = t ^ 2 * gradSqOf j ψ fun i => t • Q (x i) + a
  have T := (S ψ).2.1 h
  --> T : Test fun x => ψ fun i => t • Q (x i) + a
  have k := (regular_molecule 22 11 L).le_groundEnergy_iff.1 le_rfl _ T (by change Pauli 11 (fun x:Config 22=>ψ fun i=>t•Q (x i)+a); simpa using (pauli_similarity Q a p 11 ψ 1 one_pos).2 P)
  --> k : (molecule 22 11 L).groundEnergy * ∫ (x : Fin 22 → Space), (ψ fun i => t • Q (x i) + a) ^ 2 ≤ (molecule 22 11 L).energy fun x => ψ fun i => t • Q (x i) + a
  have d (x y) : ‖(t•Q x+a)-(t•Q y+a)‖=t*‖x-y‖ := by
    rw [add_sub_add_right_eq_sub,← smul_sub,← map_sub,norm_smul,Q.norm_map,Real.norm_of_nonneg p.le]
  have c (u v:ℝ) : t*(u/(t*v))=u/v := by rw [← mul_div_assoc,mul_div_mul_left _ _ p.ne']
  have e (x:Config 22) : coulomb L x=t*coulomb (L.map fun n=>(n.1,t•Q n.2+a)) (fun i=>t•Q (x i)+a) := by
    simp only [coulomb,List.map_map,Function.comp_def,d,Finset.mul_sum,mul_sub,← List.sum_map_mul_left,c]
  rw [en T] at k
  --> k : … ≤ ((TT fun x => ψ fun i => t • Q (x i) + a) / 2 + ∫ (x : Fin 22 → Space), coulomb L x * (ψ fun i => t • Q (x i) + a) ^ 2) + nuclearRepulsion L * ∫ (x : Config 22), (ψ fun i => t • Q (x i) + a) ^ 2
  simp only [TT,(S ψ).2.2,e,mul_assoc,integral_const_mul,fun i=>(S (gradSqOf i ψ)).1] at k
  --> k : … ≤ ((∑ x, t ^ 2 * ((∫ (x_1 : Config 22), gradSqOf x ψ x_1) / t ^ (22 * 3))) / 2 + t * ∫ (a_1 : Fin 22 → Space), (coulomb (List.map (fun n => (n.1, t • Q n.2 + a)) L) fun i => t • Q (a_1 i) + a) * (ψ fun i => t • Q (a_1 i) + a) ^ 2) + …
  rw [(S fun x=>ψ x^2).1,(S fun x=>coulomb _ x*ψ x^2).1,n,← Finset.mul_sum,← Finset.sum_div] at k
  --> k : (molecule 22 11 L).groundEnergy * (1 / t ^ (22 * 3)) ≤ t ^ 2 * ((∑ i, ∫ (x : Config 22), gradSqOf i ψ x) / t ^ (22 * 3)) / 2 + t * ((∫ (x : Config 22), coulomb … x * ψ x ^ 2) / t ^ (22 * 3)) + nuclearRepulsion L * (1 / t ^ (22 * 3))
  rw [← div_le_div_iff_of_pos_right (pow_pos p (22*3)),EE,TT]
  --> ⊢ ((molecule 22 11 L).groundEnergy - nuclearRepulsion L) / t ^ (22 * 3) ≤ ((t ^ 2 * ∑ i, ∫ (x : Config 22), gradSqOf i ψ x) / 2 + …) / t ^ (22 * 3)
  linear_combination k
lemma low : EE united ≤ EE nuclei := …  -- left out, as it's proved elsewhere
lemma nu : nuclearRepulsion united=0 := by simp [united,nuclearRepulsion]
lemma atm {e:ℝ} (H:∀ ψ,Test ψ→Pauli 11 ψ→(∫ x,ψ x^2)=1→e≤TT ψ/2+(WW ψ-22*UU ψ 0)) : e≤EE united := by
  rw [EE,nu,sub_zero]
  --> ⊢ e ≤ (molecule 22 11 united).groundEnergy
  refine (regular_molecule _ _ _).le_groundEnergy_iff_states.2 fun ψ ⟨a,b,P,n⟩=>?_
  --> ψ : (Fin 22 → Space) → ℝ;  x✝ : (molecule 22 11 united).IsState ψ;  a : ContDiff ℝ (↑⊤) ψ
  --> b : HasCompactSupport ψ;  P : (molecule 22 11 united).Allowed ψ
  --> n : ∫ (x : Fin 22 → Space), ψ x ^ 2 = 1  ⊢ e ≤ (molecule 22 11 united).energy ψ
  rw [en ⟨a,b⟩,pot ⟨a,b⟩,nu]
  --> ⊢ e ≤ TT ψ / 2 + (WW ψ - (List.map (fun n => n.1 * UU ψ n.2) united).sum) + 0 * ∫ (x : Config 22), ψ x ^ 2
  simpa [united] using H ψ ⟨a,b⟩ P n
lemma upp (e:ℝ) (H:∀ t:ℝ,0.915088≤t→t≤0.915089→t*e≤EE nuclei) : e≤EE united := by
  refine atm fun ψ h P n=>?_
  --> ψ : (Fin 22 → Space) → ℝ;  h : Test ψ;  P : Pauli 11 ψ;  n : ∫ (x : Fin 22 → Space), ψ x ^ 2 = 1
  --> ⊢ e ≤ TT ψ / 2 + (WW ψ - 22 * UU ψ 0)
  have T : 0≤TT ψ := by unfold TT gradSqOf; /-> ⊢ 0 ≤ ∑ i, ∫ (x : Config 22), ∑ k, pd (unitOf i k) ψ x ^ 2 -/ positivity
  have k (y:Space) : 3*(shellF ‖y‖*UU ψ ((0.02:ℝ)•y))+14*(shellF ‖y‖*UU ψ ((0.0008:ℝ)•y))+5*(shellF ‖y‖*UU ψ ((-0.0142:ℝ)•y)) ≤ shellF ‖y‖*(0.915089*TT ψ/2+WW ψ-e) := by
    rcases shc ‖y‖ with s|⟨s,a,b⟩ <;> rw [s]
    --> s : shellF ‖y‖ = 0
    --> ⊢ 3 * (0 * UU ψ (2e-2 • y)) + 14 * (0 * UU ψ (8e-4 • y)) + 5 * (0 * UU ψ (-142e-4 • y)) ≤ 0 * (0.915089 * TT ψ / 2 + WW ψ - e)
    · simp
    --> s : shellF ‖y‖ = 1;  a : 0.915088 ≤ ‖y‖;  b : ‖y‖ ≤ 0.915089
    --> ⊢ 3 * (1 * UU ψ (2e-2 • y)) + 14 * (1 * UU ψ (8e-4 • y)) + 5 * (1 * UU ψ (-142e-4 • y)) ≤ 1 * (0.915089 * TT ψ / 2 + WW ψ - e)
    have p : 0<‖y‖ := by linarith
    obtain ⟨Q,q⟩ : ∃ Q:Space ≃ₗᵢ[ℝ] Space,Q (‖y‖•QM.unit 2)=y := ⟨_,Submodule.reflection_sub (by simp [norm_smul,QM.unit])⟩
    have z (r:ℝ) : ‖y‖•Q !₂[0,0,r]=r•y := by
      rw [show !₂[0,0,r]=r•QM.unit 2 by ext i; fin_cases i <;> simp [QM.unit],map_smul,smul_comm,← map_smul,q]
    have k := (H _ a b).trans (sim h P n nuclei Q 0 p)
    --> k : ‖y‖ * e ≤ ‖y‖ ^ 2 * TT ψ / 2 + ‖y‖ * ∫ (x : Fin 22 → Space), coulomb (List.map (fun n => (n.1, ‖y‖ • Q n.2 + 0)) nuclei) x * ψ x ^ 2
    simp only [pot h,nuclei,List.map,List.sum_cons,List.sum_nil,z,add_zero] at k
    --> k : ‖y‖ * e ≤ ‖y‖ ^ 2 * TT ψ / 2 + ‖y‖ * (WW ψ - (3 * UU ψ (2e-2 • y) + (14 * UU ψ (8e-4 • y) + 5 * UU ψ (-142e-4 • y))))
    apply le_of_mul_le_mul_left _ p
    --> ⊢ ‖y‖ * (… + 5 * (1 * UU ψ (-142e-4 • y))) ≤ ‖y‖ * (1 * (0.915089 * TT ψ / 2 + WW ψ - e))
    linarith [mul_le_mul_of_nonneg_left b (mul_nonneg p.le T)]
  obtain ⟨a,a'⟩ := avgs h 0.02 (by norm_num)
  --> a : Integrable (fun y => shellF ‖y‖ * UU ψ (2e-2 • y)) volume
  --> a' : MM * (UU ψ 0 - |2e-2| * 0.915089 / 3.065 * TT ψ) ≤ ∫ (y : Space), shellF ‖y‖ * UU ψ (2e-2 • y)
  obtain ⟨b,b'⟩ := avgs h 0.0008 (by norm_num)
  --> b : Integrable (fun y => shellF ‖y‖ * UU ψ (8e-4 • y)) volume
  --> b' : MM * (UU ψ 0 - |8e-4| * 0.915089 / 3.065 * TT ψ) ≤ ∫ (y : Space), shellF ‖y‖ * UU ψ (8e-4 • y)
  obtain ⟨c,c'⟩ := avgs h (-0.0142) (by norm_num)
  --> c : Integrable (fun y => shellF ‖y‖ * UU ψ (-142e-4 • y)) volume
  --> c' : MM * (UU ψ 0 - |(-142e-4)| * 0.915089 / 3.065 * TT ψ) ≤ ∫ (y : Space), shellF ‖y‖ * UU ψ (-142e-4 • y)
  have a := a.const_mul 3
  --> a : Integrable (fun x => 3 * (shellF ‖x‖ * UU ψ (2e-2 • x))) volume
  have b := b.const_mul 14
  --> b : Integrable (fun x => 14 * (shellF ‖x‖ * UU ψ (8e-4 • x))) volume
  have c := c.const_mul 5
  --> c : Integrable (fun x => 5 * (shellF ‖x‖ * UU ψ (-142e-4 • x))) volume
  have j := integral_mono ((a.add b).add c) (shr.integrable.mul_const _) k
  --> j : ∫ (x : Space), (((fun x => 3 * (shellF ‖x‖ * UU ψ (2e-2 • x))) + fun x => 14 * (shellF ‖x‖ * UU ψ (8e-4 • x))) + fun x => 5 * (shellF ‖x‖ * UU ψ (-142e-4 • x))) x ≤ ∫ (x : Space), shellF ‖x‖ * (0.915089 * TT ψ / 2 + WW ψ - e)
  rw [integral_add' (a.add b) c,integral_add' a b,integral_mul_const,← MM] at j
  --> j : ((∫ (a : Space), 3 * (shellF ‖a‖ * UU ψ (2e-2 • a))) + ∫ (a : Space), 14 * (shellF ‖a‖ * UU ψ (8e-4 • a))) + ∫ (a : Space), 5 * (shellF ‖a‖ * UU ψ (-142e-4 • a)) ≤ MM * (0.915089 * TT ψ / 2 + WW ψ - e)
  simp only [integral_const_mul] at j
  --> j : ((3 * ∫ (a : Space), shellF ‖a‖ * UU ψ (2e-2 • a)) + 14 * ∫ (a : Space), shellF ‖a‖ * UU ψ (8e-4 • a)) + 5 * ∫ (a : Space), shellF ‖a‖ * UU ψ (-142e-4 • a) ≤ …
  rw [abs_neg] at c'
  --> c' : MM * (UU ψ 0 - |142e-4| * 0.915089 / 3.065 * TT ψ) ≤ ∫ (y : Space), shellF ‖y‖ * UU ψ (-142e-4 • y)
  rw [abs_of_pos (by norm_num)] at a' b' c'
  --> a' : MM * (UU ψ 0 - 2e-2 * 0.915089 / 3.065 * TT ψ) ≤ ∫ (y : Space), shellF ‖y‖ * UU ψ (2e-2 • y)
  --> b' : MM * (UU ψ 0 - 8e-4 * 0.915089 / 3.065 * TT ψ) ≤ ∫ (y : Space), shellF ‖y‖ * UU ψ (8e-4 • y)
  --> c' : MM * (UU ψ 0 - 142e-4 * 0.915089 / 3.065 * TT ψ) ≤ ∫ (y : Space), shellF ‖y‖ * UU ψ (-142e-4 • y)
  apply le_of_mul_le_mul_left _ mp
  --> ⊢ MM * e ≤ MM * (TT ψ / 2 + (WW ψ - 22 * UU ψ 0))
  linarith [mul_nonneg mp.le T]
lemma fill {ψ:Config 22→ℝ} (h:Test ψ) (P:Pauli 11 ψ) (n:∫ x,ψ x^2=1) {Z:ℝ} (p:0<Z) : -8/3*Z^2≤TT ψ/2-Z*UU ψ 0 := by
  have k (s) := filling_squares (t:=hydrogenShells 2) (w:=fun q=>bohrLevel Z 2-bohrLevel Z (q.2.2+q.1)) (f:=hydrogenState Z) (e:=bohrLevel Z 2) (v:=fun x=> -Z/‖x-0‖) s (by norm_num) P h (by fun_prop) (fun q m=>(trial_hydrogenState p m).rapid) (fun q m=>by
    --> s : ℕ;  q : ℕ × ℤ × ℕ;  m : q ∈ hydrogenShells 2  ⊢ 0 ≤ bohrLevel Z 2 - bohrLevel Z (q.2.2 + q.1)
    have := (Finset.mem_filter.1 m).2.2.le
    --> this : q.2.2 + q.1 ≤ 2
    rw [sub_nonneg]; unfold bohrLevel; gcongr) (fun u hu=>by simpa using hydrogen_shells p 0 2 hu)
  --> k : ∀ (s : ℕ), (↑(spinCount 22 11 s) * bohrLevel Z 2 - ∑ a ∈ hydrogenShells 2, (bohrLevel Z 2 - bohrLevel Z (a.2.2 + a.1)) * ∫ (y : Space), hydrogenState Z a y ^ 2) * ∫ (x : Config 22), ψ x ^ 2 ≤ ∑ i with spin 11 i = s, ((∫ (x : Config 22), gradSqOf i ψ x) / 2 + ∫ (x : Config 22), -Z / ‖x i - 0‖ * ψ x ^ 2)
  have e : ∑ q∈hydrogenShells 2,(bohrLevel Z 2-bohrLevel Z (q.2.2+q.1))*∫ y,hydrogenState Z q y^2=13/18*Z^2 := by
    rw [Finset.sum_congr rfl fun q m=>by rw [show ∫ y,hydrogenState Z q y^2=1 by simpa [sq] using hydrogenState_orthonormal p m m],sum_hydrogenShells]
    --> ⊢ ∑ l ∈ Finset.range 2, ∑ k ∈ Finset.range (2 * l + 1), ∑ j ∈ Finset.range (2 - l), (bohrLevel Z 2 - bohrLevel Z ((l, ↑k - ↑l, j).2.2 + (l, ↑k - ↑l, j).1)) * 1 = 13 / 18 * Z ^ 2
    norm_num [Finset.sum_range_succ,bohrLevel]; /-> ⊢ 2 * (-(Z / 3) ^ 2 / 2) + 3 * (-(Z / 3) ^ 2 / 2) - (-Z ^ 2 / 2 + -(Z / 2) ^ 2 / 2 + 3 * (-(Z / 2) ^ 2 / 2)) = 13 / 18 * Z ^ 2 -/ ring
  have j := add_spins (k 0) (k 1)
  have u (i) : ∫ x,-Z/‖x i-0‖*ψ x^2= -Z*U ψ i 0 := by
    rw [U,← integral_const_mul]; congr 1; ext x; /-> x : Config 22  ⊢ -Z / ‖x i - 0‖ * ψ x ^ 2 = -Z * (1 / ‖x i - 0‖ * ψ x ^ 2) -/ ring
  simp only [e,n,u] at j
  --> j : (↑(spinCount 22 11 0) * bohrLevel Z 2 - 13 / 18 * Z ^ 2) * 1 + (↑(spinCount 22 11 1) * bohrLevel Z 2 - 13 / 18 * Z ^ 2) * 1 ≤ ∑ x, ((∫ (x_1 : Config 22), gradSqOf x ψ x_1) / 2 + -Z * U ψ x 0)
  rw [Finset.sum_add_distrib,← Finset.sum_div,← Finset.mul_sum,← TT,← UU] at j
  --> j : … ≤ TT ψ / 2 + -Z * UU ψ 0
  norm_num [spinCount,bohrLevel] at j
  --> j : 11 * (-(Z / 3) ^ 2 / 2) - 13 / 18 * Z ^ 2 + (11 * (-(Z / 3) ^ 2 / 2) - 13 / 18 * Z ^ 2) + Z * UU ψ 0 ≤ TT ψ / 2
  linarith
lemma bare : -3872/3≤EE united := atm fun ψ h P n=>by
  have : 0≤WW ψ := by simp only [WW,coulomb,List.map,List.sum_nil,sub_zero]; positivity
  linarith [fill h P n (Z:=22) (by norm_num)]
end
end

-- Module Main
section
theorem main : Facts → Claim (0) ∧ ¬Claim (109.5931) := fun _ => by
  --> ⊢ Claim 0 ∧ ¬Claim 109.5931
  have e : quantity=EE nuclei-EE united := by simp [quantity,EE,nu]
  simp only [Claim,e,not_le]
  --> ⊢ 0 ≤ EE nuclei - EE united ∧ EE nuclei - EE united < 109.5931
  refine ⟨sub_nonneg.2 low,?_⟩
  --> ⊢ EE nuclei - EE united < 109.5931
  rcases le_total 0 (EE nuclei) with h|h
  --> h : 0 ≤ EE nuclei
  · linarith [upp (EE nuclei) fun t a b=>by nlinarith]
  --> h : EE nuclei ≤ 0
  · have k := upp (EE nuclei*(1000000/915088)) fun t a b=>by nlinarith
    --> k : EE nuclei * (1000000 / 915088) ≤ EE united
    linarith [bare]
end
```
